# Energy of the cluster BeLiH₄⁻: bounds proved in Lean

## Problem

I want rigorous lower and upper bounds on the ground-state energy of the cluster BeLiH₄⁻, in hartree. It has 12 electrons, whose total spin is free. The Hamiltonian is the nonrelativistic Coulomb one, with fixed point nuclei, and the energy includes their repulsion. The Lean file below gives their positions in bohr.

## Result

The exact value is between -36.36 and -24.39517. The bounds differ by 33% of the size of the lower one.

## The claim in Lean 4

```lean
import Mathlib

open MeasureTheory

abbrev Space := EuclideanSpace ℝ (Fin 3)

/-- `N` quantum particles: their masses, their potential energy, and a condition on their wave function. -/
structure Particles (N : ℕ) where
  mass : Fin N → ℝ
  potential : (Fin N → Space) → ℝ
  Allowed : ((Fin N → Space) → ℝ) → Prop

def Particles.IsState {N : ℕ} (S : Particles N) (ψ : (Fin N → Space) → ℝ) : Prop :=
  ContDiff ℝ (⊤ : ℕ∞) ψ ∧ HasCompactSupport ψ ∧ S.Allowed ψ ∧ ∫ x, ψ x ^ 2 = 1

noncomputable def kinetic {N : ℕ} (mass : Fin N → ℝ) (ψ : (Fin N → Space) → ℝ)
    (x : Fin N → Space) : ℝ :=
  ∑ i, ∑ k, fderiv ℝ ψ x (Pi.single i (EuclideanSpace.single k 1)) ^ 2 / (2 * mass i)

noncomputable def Particles.energy {N : ℕ} (S : Particles N) (ψ : (Fin N → Space) → ℝ) : ℝ :=
  ∫ x, (kinetic S.mass ψ x + S.potential x * ψ x ^ 2)

noncomputable def Particles.groundEnergy {N : ℕ} (S : Particles N) : ℝ :=
  sInf (S.energy '' {ψ | S.IsState ψ})

/-- The Pauli principle for electrons, of which the first `up` have spin up and the rest spin down. -/
def Pauli {N : ℕ} (up : ℕ) (ψ : (Fin N → Space) → ℝ) : Prop :=
  ∀ i j : Fin N, i ≠ j → (i.val < up ↔ j.val < up) → ∀ x, ψ (x ∘ Equiv.swap i j) = -ψ x

/-- The Coulomb energy of electrons at `x`, among nuclei given as (charge, position). -/
noncomputable def coulomb {N : ℕ} (nuclei : List (ℝ × Space)) (x : Fin N → Space) : ℝ :=
  ∑ i, ((∑ j ∈ Finset.Iio i, 1 / ‖x i - x j‖) - (nuclei.map fun n => n.1 / ‖x i - n.2‖).sum)

/-- The Coulomb repulsion of the nuclei, with each pair counted once. -/
noncomputable def nuclearRepulsion : List (ℝ × Space) → ℝ
  | [] => 0
  | n :: rest => (rest.map fun m => n.1 * m.1 / ‖n.2 - m.2‖).sum + nuclearRepulsion rest

/-- `N` electrons, `up` of them with spin up, among fixed nuclei. -/
noncomputable def molecule (N up : ℕ) (nuclei : List (ℝ × Space)) : Particles N where
  mass _ := 1
  potential x := coulomb nuclei x + nuclearRepulsion nuclei
  Allowed := Pauli up

/-- The same particles, with a further condition on their wave function. -/
def Particles.restrict {N : ℕ} (S : Particles N) (P : ((Fin N → Space) → ℝ) → Prop) : Particles N :=
  { S with Allowed := fun ψ => S.Allowed ψ ∧ P ψ }

/-- The same particles, with `V` added to their potential energy. -/
def Particles.perturb {N : ℕ} (S : Particles N) (V : (Fin N → Space) → ℝ) : Particles N :=
  { S with potential := fun x => S.potential x + V x }

/-- The energy levels, by the min-max principle. They are counted from 0, with multiplicity. -/
noncomputable def Particles.level {N : ℕ} (S : Particles N) (k : ℕ) : ℝ :=
  sInf {E | ∃ ψ : Fin (k + 1) → (Fin N → Space) → ℝ, ∀ c : Fin (k + 1) → ℝ, ∑ a, c a ^ 2 = 1 →
    S.IsState (∑ a, c a • ψ a) ∧ S.energy (∑ a, c a • ψ a) ≤ E}

noncomputable def mean {N : ℕ} (f ψ : (Fin N → Space) → ℝ) : ℝ :=
  ∫ x, f x * ψ x ^ 2

/-- The value of `A` in the ground state, or its least value if there are several: the lower limit of
`A ψ` as the energy of `ψ` tends to the lowest. -/
noncomputable def Particles.groundValue {N : ℕ} (S : Particles N) (A : ((Fin N → Space) → ℝ) → ℝ) : ℝ :=
  sSup {a | ∃ ε > 0, ∀ ψ, S.IsState ψ → S.energy ψ ≤ S.groundEnergy + ε → a ≤ A ψ}

noncomputable def nuclei : List (ℝ × Space) :=
  [(4, !₂[0, 0, 1.973]), (3, !₂[0, 0, -2.525]), (1, !₂[0, 0, -5.739]),
   (1, !₂[0, -2.179, 0.42]), (1, !₂[0, 0, 4.583]), (1, !₂[0, 2.179, 0.42])]

noncomputable def quantity : ℝ :=
  (molecule 12 6 nuclei).groundEnergy

def Claim (bound : ℝ) : Prop :=
  bound ≤ quantity
```

## Numerical facts

These assertions were checked in ball arithmetic. The proof assumes them, as the proposition `Facts` about exact real numbers, with their definitions in the namespace `Numerics`. A body of `...` stands for an array in the certificate.

```python
# Left out here: 67 repetitive lines, which define qm_gauss_derivative, qm_gauss_coefficient, qm_boys_down, qm_hermite_coulomb, qm_expansion, qm_product, qm_overlap, qm_slopes, qm_triple, NZ, NX.

nrep=sum(NZ(a)*NZ(b)/sqrt(sum((NX(a,k)-NX(b,k))**2 for k in range(3))) for a in range(6) for b in range(a))
def nb() -> Nat: ...
def lg(i: Nat) -> Real: ...
def ce(i: Nat,k: Nat) -> Real: ...
def CC(i: Nat,k: Nat) -> Real: ...
@table(nb())
def al(i: Nat) -> Real:
    return exp(lg(i))
@table(nb(),nb(),3)
def pc(i: Nat,j: Nat,k: Nat) -> Real:
    return (al(i)*ce(i,k)+al(j)*ce(j,k))/(al(i)+al(j))
@table(nb(),nb())
def KK(i: Nat,j: Nat) -> Real:
    return prod(qm_product(al(i),ce(i,k),0,al(j),ce(j,k),0,0) for k in range(3))
@table(nb(),nb())
def SS(i: Nat,j: Nat) -> Real:
    return prod(qm_overlap(al(i),ce(i,k),0,al(j),ce(j,k),0) for k in range(3))
def TT(i: Nat,j: Nat) -> Real:
    return sum(prod(qm_slopes(al(i),ce(i,k),0,al(j),ce(j,k),0) if k==l else qm_overlap(al(i),ce(i,k),0,al(j),ce(j,k),0) for k in range(3))/2 for l in range(3))
def VV(i: Nat,j: Nat,a: Nat) -> Real:
    return 2*pi/(al(i)+al(j))*(KK(i,j)*boys(0,(al(i)+al(j))*sum((pc(i,j,k)-NX(a,k))**2 for k in range(3))))
def GG(i: Nat,j: Nat,r: Nat,s: Nat) -> Real:
    p=al(i)+al(j)
    q=al(r)+al(s)
    return 2*pi**2*sqrt(pi/(p+q))/(p*q)*(KK(i,j)*KK(r,s)*boys(0,p*q/(p+q)*sum((pc(i,j,k)-pc(r,s,k))**2 for k in range(3))))
@table(6,6)
def WW(i: Nat,j: Nat) -> Real:
    return sum(CC(j,p)*sum(SS(p,q)*CC(i,q) for q in range(nb())) for p in range(nb()))-sum(WW(k,j)*WW(k,i)/WW(k,k) for k in range(i))
@table(6,nb())
def UU(i: Nat,p: Nat) -> Real:
    return (CC(i,p)-sum(WW(k,i)/sqrt(WW(k,k))*UU(k,p) for k in range(i)))/sqrt(WW(i,i))
@table(nb(),nb())
def DD(p: Nat,q: Nat) -> Real:
    return sum(UU(i,p)*UU(i,q) for i in range(6))
ehf=nrep+sum((DD(p,q)+DD(p,q))*(TT(p,q)-sum(NZ(a)*VV(p,q,a) for a in range(6))) for p in range(nb()) for q in range(nb()))+sum(((DD(p,q)+DD(p,q))*(DD(r,s)+DD(r,s))-DD(p,s)*DD(q,r)-DD(p,s)*DD(q,r))*GG(p,q,r,s) for p in range(nb()) for q in range(nb()) for r in range(nb()) for s in range(nb()))/2
assert all(0<WW(i,i) for i in range(6))

def cf(a: Nat,i: Nat) -> Real: ...
def ga(i: Nat) -> Real: ...
def zz(a: Nat) -> Real: ...
def qq(a: Nat) -> Real: ...
def PP(a: Nat,k: Nat) -> Nat: ...
def mu() -> Real: ...
def ee() -> Real: ...
def bc(a: Nat,i: Nat) -> Real: ...
def bd(i: Nat) -> Real:
    return real(i)/4
def PN(a: Nat,k: Nat) -> Nat:
    return 262144 if k==0 else (259965 if a==3 else 264323 if a==5 else 262144) if k==1 else 264117 if a==0 else 259619 if a==1 else 256405 if a==2 else 266727 if a==4 else 262564
def edge(j: Nat) -> Nat:
    return max(16*j,32768*(j-1000000))
def slot(t: Nat) -> Nat:
    return min(3000000,min(t//16,t//32768+1000000))
@table(3000002)
def rad(j: Nat) -> Real:
    return sqrt(real(edge(j))/1000000)
@table(3000002,10)
def ex(j: Nat,i: Nat) -> Real:
    return exp(-ga(i)*rad(j)**2)
def el(j: Nat,i: Nat) -> Real:
    return ex(j+1,i) if j<3000000 else 0
def ml(a: Real,b: Real,c: Real,d: Real) -> Real:
    return min(min(a*c,a*d),min(b*c,b*d))
@table(3000001,6)
def xl(j: Nat,a: Nat) -> Real:
    return sum(min(cf(a,i)*el(j,i),cf(a,i)*ex(j,i)) for i in range(10))
@table(3000001,6)
def xh(j: Nat,a: Nat) -> Real:
    return sum(max(cf(a,i)*el(j,i),cf(a,i)*ex(j,i)) for i in range(10))
def x2(j: Nat,a: Nat) -> Real:
    return -ml(-xh(j,a),-xl(j,a),xl(j,a),xh(j,a))
def dl(j: Nat,i: Nat) -> Real:
    return ga(i)*(4*(ga(i)*rad(j)**2*el(j,i))-6*ex(j,i))
def dh(j: Nat,i: Nat) -> Real:
    return ga(i)*(4*(ga(i)*rad(j+1)**2*ex(j,i) if j<3000000 else 0.001)-6*el(j,i))
def nu(j: Nat,a: Nat) -> Real:
    return zz(a)*ml(xl(j,a),xh(j,a),xl(j,a),xh(j,a))-NZ(a)
def cou(j: Nat,a: Nat) -> Real:
    return nu(j,a)/rad(j) if nu(j,a)<0 else nu(j,a)/rad(j+1) if j<3000000 else 0
@table(3000001,6)
def pot(j: Nat,a: Nat) -> Real:
    return cou(j,a)-zz(a)**2/8*x2(j,a)+ml(xl(j,a),xh(j,a),sum(min(cf(a,i)*dl(j,i),cf(a,i)*dh(j,i)) for i in range(10)),sum(max(cf(a,i)*dl(j,i),cf(a,i)*dh(j,i)) for i in range(10)))/2
def FF(k: Nat,a: Nat,j: Nat) -> Real:
    return pot(j,a) if k==0 else -x2(j,a)
@table(2,6,3000001)
def rise(k: Nat,a: Nat,j: Nat) -> Real:
    return 0 if j==0 else rise(k,a,j-1)+max(0,FF(k,a,j)-FF(k,a,j-1))
@table(2,6,3000001)
def fall(k: Nat,a: Nat,j: Nat) -> Real:
    return FF(k,a,j)-rise(k,a,j)
def sof(s: Real) -> Real:
    return 2*mu()/sqrt(pi)*boys(0,mu()**2*s)
@table(3000001)
def sl(j: Nat) -> Real:
    return sof(rad(j+1)**2) if j<3000000 else 0
def near(x: Nat,w: Nat,p: Nat) -> Nat:
    return max(x-p,p-(x+w))*max(x-p,p-(x+w))
def far(x: Nat,w: Nat,p: Nat) -> Nat:
    return max(x+w-p,p-x)*max(x+w-p,p-x)
def cell(k: Nat,w: Nat,x: Nat,y: Nat,z: Nat) -> Real:
    return sum(fall(k,a,slot(far(x,w,PN(a,0))+far(y,w,PN(a,1))+far(z,w,PN(a,2))))+rise(k,a,slot(near(x,w,PN(a,0))+near(y,w,PN(a,1))+near(z,w,PN(a,2)))) for a in range(6))+(sum(qq(a)*sl(slot(far(x,w,PP(a,0))+far(y,w,PP(a,1))+far(z,w,PP(a,2)))) for a in range(44)) if k==0 else 0)
def aim(k: Nat) -> Real:
    return ee() if k==0 else -1
def bad(k: Nat,d: Nat,x: Nat,y: Nat,z: Nat) -> Nat:
    return 0 if aim(k)<cell(k,2**d,x,y,z) else 1 if d==0 else sum(bad(k,d-1,x+a*2**(d-1),y+b*2**(d-1),z+c*2**(d-1)) for a in range(2) for b in range(2) for c in range(2))
def nrm(a: Nat) -> Real:
    return sum(bc(a,i)*(pi/(zz(a)+bd(i))**3) for i in range(12))
har=sum(qq(a)*sof(sum((real(PP(a,k))-PP(b,k))**2 for k in range(3))/1000000)*qq(b) for a in range(44) for b in range(44))
elow=12*ee()-2*sum(3*zz(a)**5/(8*pi)*nrm(a) for a in range(6))-6*(2*mu()/sqrt(pi))-har/2+nrep
assert 0<mu()
assert all(0.04<ga(i) for i in range(10))
assert all(0<zz(a) and 0<nu(0,a) for a in range(6))
assert all(0<qq(a) for a in range(44))
assert all(aim(k)<sum(FF(k,a,3000000) for a in range(6)) for k in range(2))
assert all(x2(j,a)<=sum(min(bc(a,i)*(exp(-(2*bd(i))*rad(j+1)) if j<3000000 or i==0 else 0),bc(a,i)*exp(-(2*bd(i))*rad(j))) for i in range(12)) for j in range(3000001) for a in range(6))
assert all(bad(k,18,t%2*262144,t//2%2*262144,t//4*262144)==0 for k in range(2) for t in range(8))

assert -36.36<show(elow)
assert show(ehf)< -24.39517
```

The certificate's arrays, by value or by size: nb = 57; lg: 57; ce: 57 × 3; CC: 6 × 57; cf: 6 × 10; ga: 10; zz = [4.01811024223264, 3.0075908192066967, 1.0786223728564124, 1.2382141803018183, 1.2429571325433901, 1.2382141803018183]; qq: 44; PP: 44 × 3; mu = 0.7874308966066397; ee = -0.0679999999; bc: 6 × 12.

The calls to `show` printed:

```text
[-36.35844983666474828756982 +/- 4.68e-21]
[-24.39517802766120169760574 +/- 9.51e-19]
```

## Proof

Comments that start with `-->` or `/->` are Lean's own output: what is new in the first goal and its hypotheses before the next tactic, apart from very long entries. In them, … is a subterm that hasn't changed since that goal or hypothesis was last shown.

```lean
-- Left out here: 1281 repetitive declarations (Config, unit, unitOf, …, Facts).
section
noncomputable section
open QM Numerics Finset MeasureTheory
def RR (a:ℕ):Space := !₂[NX a 0,NX a 1,NX a 2]
lemma nuc : nuclei=nucleiOf 6 NZ NX := rfl
lemma nre : nuclearRepulsion nuclei=nrep := by rw [nuc,nuclearRepulsion_nucleiOf];rfl
def bas (i:ℕ) := gto (al i) (.toLp 2 fun k=>ce i k) (fun _=>0)
lemma alp (i) : 0<al i := Real.exp_pos _
lemma alq (i j) : 0<al i+al j := add_pos (alp i) (alp j)
@[fun_prop] lemma bt (i) : Trial (bas i) := by
  have := alp i
  --> this : 0 < al i
  unfold bas;/-> ⊢ Trial (gto (al i) (WithLp.toLp 2 fun k => ce i ↑k) fun x => 0) -/ fun_prop (disch:=assumption)
lemma gg (i j r s) : ∫ x,∫ y,(bas i*bas j) x*(bas r*bas s) y/‖x-y‖=GG i j r s := by
  simp only [Pi.mul_apply,bas]
  --> ⊢ ∫ (x : Space) (y : Space), gto (al i) (WithLp.toLp 2 fun k => ce i ↑k) (fun x => 0) x * gto (al j) (WithLp.toLp 2 fun k => ce j ↑k) (fun x => 0) x * (gto (al r) (WithLp.toLp 2 fun k => ce r ↑k) (fun x => 0) y * gto (al s) (WithLp.toLp 2 fun k => ce s ↑k) (fun x => 0) y) / ‖x - y‖ = GG i j r s
  rw [gto_repulsion (alq i j) (alq r s)]
  simp [hermiteSum,hermiteCoulomb_zero,GG,KK,pc,productCentre,sum_range_succ,prod_range_succ,mul_assoc]
lemma vv (i j a) : ∫ x,1/‖x-RR a‖*(bas i x*bas j x)=VV i j a := by
  unfold bas
  --> ⊢ ∫ (x : Space), 1 / ‖x - RR a‖ * (gto (al i) (WithLp.toLp 2 fun k => ce i ↑k) (fun x => 0) x * gto (al j) (WithLp.toLp 2 fun k => ce j ↑k) (fun x => 0) x) = VV i j a
  rw [gto_coulomb (alq i j)]
  --> ⊢ (2 * Real.pi / (al i + al j) * hermiteSum (al i) (WithLp.toLp 2 fun k => ce i ↑k) (fun x => 0) (al j) (WithLp.toLp 2 fun k => ce j ↑k) (fun x => 0) fun t => hermiteCoulomb 0 (al i + al j) t (productCentre (al i) (WithLp.toLp 2 fun k => ce i ↑k) (al j) (WithLp.toLp 2 fun k => ce j ↑k) - RR a)) = VV i j a
  simp [hermiteSum,hermiteCoulomb_zero,VV,RR,KK,pc,productCentre,sum_range_succ,prod_range_succ,mul_assoc]
lemma nsum (y:Space) : (nuclei.map fun n=>n.1/‖y-n.2‖).sum=∑ a∈range 6,NZ a*(1/‖y-RR a‖) := by
  simp only [nuc,sum_nucleiOf,RR,mul_one_div]
lemma hone (i j) : form₁ (fun y=> -(nuclei.map fun n=>n.1/‖y-n.2‖).sum) (bas i) (bas j)=TT i j-∑ a∈range 6,NZ a*VV i j a := by
  simp only [nsum]
  --> ⊢ form₁ (fun y => -∑ a ∈ range 6, NZ a * (1 / ‖y - RR a‖)) (bas i) (bas j) = …
  rw [form₁_eq (by fun_prop) (bt i) (bt j),sub_eq_add_neg]
  --> ⊢ ∑ k, (∫ (x : Space), pd (unit k) (bas i) x * pd (unit k) (bas j) x) / 2 + ∫ (x : Space), (-∑ a ∈ range 6, NZ a * (1 / ‖x - RR a‖)) * (bas i x * bas j x) = TT i j + -∑ a ∈ range 6, NZ a * VV i j a
  congr 1
  --> ⊢ ∑ k, (∫ (x : Space), pd (unit k) (bas i) x * pd (unit k) (bas j) x) / 2 = TT i j
  · simp only [bas,gto_slopes (alq i j),TT,Finset.sum_range,Finset.prod_range,Fin.val_inj]
  --> ⊢ … = -∑ a ∈ range 6, NZ a * VV i j a
  · simp only [neg_mul,sum_mul,mul_assoc,integral_neg]
    --> ⊢ -∫ (a : Space), ∑ x ∈ range 6, NZ x * (1 / ‖a - RR x‖ * (bas i a * bas j a)) = -∑ a ∈ range 6, NZ a * VV i j a
    rw [integral_finsetSum _ (by intros;/-> a✝ : i✝ ∈ range 6  ⊢ Integrable (fun a => NZ i✝ * (1 / ‖a - RR i✝‖ * (bas i a * bas j a))) volume -/ fun_prop)]
    --> ⊢ -∑ i_1 ∈ range 6, ∫ (a : Space), NZ i_1 * (1 / ‖a - RR i_1‖ * (bas i a * bas j a)) = -∑ a ∈ range 6, NZ a * VV i j a
    simp only [integral_const_mul,vv]
lemma upperB (h:Up.Facts) : quantity≤ehf := by
  have o : Orbitals 6 (combine nb bas UU) := orbitals_of_gramSchmidt (fun p _=>bt p) SS CC WW
    (by intro i _ j _;/-> i : ℕ;  a✝¹ : i < nb;  j : ℕ;  a✝ : j < nb  ⊢ ∫ (y : Space), bas i y * bas j y = SS i j -/ simp only [bas,gto_overlap (alq i j),SS,Finset.prod_range])
    (by intros;rw [WW]) (by intros;rw [UU]) h.1
  obtain ⟨a,b,c⟩ := occupy_spec (N:=12) o o rfl
  --> a : Trial (occupy 12 6 (combine nb bas UU) (combine nb bas UU))
  --> b : Pauli 6 (occupy 12 6 (combine nb bas UU) (combine nb bas UU))
  --> c : ∫ (x : Config 12), occupy 12 6 (combine nb bas UU) (combine nb bas UU) x ^ 2 = 1
  have e := (elements_molecule 12 6 nuclei).density (P:=DD) (Q:=DD) (fun p _=>bt p) o o rfl (fun _ _=>rfl) (fun _ _=>rfl)
  simp only [gg,hone,nre,form_self] at e
  --> e : (molecule 12 6 nuclei).energy (occupy 12 6 (combine nb bas UU) (combine nb bas UU)) = nrep + ∑ x ∈ range nb, ∑ x_1 ∈ range nb, (DD x x_1 + DD x x_1) * (TT x x_1 - ∑ a ∈ range 6, NZ a * VV x x_1 a) + (∑ x ∈ range nb, ∑ x_1 ∈ range nb, ∑ x_2 ∈ range nb, ∑ x_3 ∈ range nb, ((DD x x_1 + DD x x_1) * (DD x_2 x_3 + DD x_2 x_3) - DD x x_3 * DD x_1 x_2 - DD x x_3 * DD x_1 x_2) * GG x x_1 x_2 x_3) / 2
  refine (regular_molecule 12 6 nuclei).groundEnergy_le ((smoothable_pauli 6).admits a b) (by rw [c];norm_num) ?_
  --> ⊢ (molecule 12 6 nuclei).energy (occupy 12 6 (combine nb bas UU) (combine nb bas UU)) ≤ ehf * ∫ (x : Config 12), occupy 12 6 (combine nb bas UU) (combine nb bas UU) x ^ 2
  rw [c,mul_one,e];/-> ⊢ nrep + ∑ x ∈ range nb, ∑ x_1 ∈ range nb, (DD x x_1 + DD x x_1) * (TT x x_1 - ∑ a ∈ range 6, NZ a * VV x x_1 a) + (∑ x ∈ range nb, ∑ x_1 ∈ range nb, ∑ x_2 ∈ range nb, ∑ x_3 ∈ range nb, ((DD x x_1 + DD x x_1) * (DD x_2 x_3 + DD x_2 x_3) - DD x x_3 * DD x_1 x_2 - DD x x_3 * DD x_1 x_2) * GG x x_1 x_2 x_3) / 2 ≤ ehf -/ exact le_rfl
end
end

-- Module Lo
def Lo.Facts : Prop :=
  ((0 : ℝ) < (Numerics.«mu»)) ∧
  (∀ «i» : ℕ, «i» < (10 : ℕ) → ((0.04 : ℝ) < (Numerics.«ga» «i»))) ∧
  (∀ «a» : ℕ, «a» < (6 : ℕ) → (((0 : ℝ) < (Numerics.«zz» «a»)) ∧ ((0 : ℝ) < (Numerics.«nu» (0 : ℕ) «a»)))) ∧
  (∀ «a» : ℕ, «a» < (44 : ℕ) → ((0 : ℝ) < (Numerics.«qq» «a»))) ∧
 … (the rest restates the numerics in Lean)
section
noncomputable section
namespace LB
open QM Numerics Finset MeasureTheory
set_option maxRecDepth 10000
lemma sc {l x h:ℝ} (c:ℝ) (H:l ≤ x∧x ≤ h) : min (c*l) (c*h) ≤ c*x ∧ c*x ≤ max (c*l) (c*h) := by
  obtain ⟨a,b⟩:=H
  --> a : l ≤ x;  b : x ≤ h
  rcases le_total 0 c with p|p
  --> p : 0 ≤ c
  · exact ⟨min_le_of_left_le (by nlinarith),le_max_of_le_right (by nlinarith)⟩
  --> p : c ≤ 0
  · exact ⟨min_le_of_right_le (by nlinarith),le_max_of_le_left (by nlinarith)⟩
lemma mle {a b c d x y:ℝ} (h:a ≤ x∧x ≤ b) (g:c ≤ y∧y ≤ d) : ml a b c d ≤ x*y :=
  (min_le_min (sc a g).1 (sc b g).1).trans (by simpa only [mul_comm y] using (sc y h).1)
structure In (j:ℕ) (r:ℝ):Prop where
  p : 0<r
  b : j<3000001
  l : (rad j ≤ r)
  u : j<3000000→ r ≤ rad (j+1)
lemma r0 (j):0 ≤ rad j := Real.sqrt_nonneg _
def ix (r:ℝ) := slot ⌊1000000*r^2⌋₊
lemma ixi {r} (p:0<r):In (ix r) r := by
  have a:=Nat.floor_le (a:=1000000*r^2) (by positivity)
  --> a : ↑⌊1000000 * r ^ 2⌋₊ ≤ 1000000 * r ^ 2
  have b:=Nat.lt_floor_add_one (1000000*r^2)
  --> b : 1000000 * r ^ 2 < ↑⌊1000000 * r ^ 2⌋₊ + 1
  unfold ix
  --> ⊢ In (slot ⌊1000000 * r ^ 2⌋₊) r
  generalize ⌊1000000*r^2⌋₊=t at *
  --> t : ℕ;  a : ↑t ≤ 1000000 * r ^ 2;  b : 1000000 * r ^ 2 < ↑t + 1  ⊢ In (slot t) r
  refine ⟨p,by unfold slot;omega,Real.sqrt_le_iff.2 ⟨p.le,?_⟩,fun h=>Real.le_sqrt_of_sq_le ?_⟩
  --> ⊢ ↑(edge (slot t)) / 1000000 ≤ r ^ 2
  · have : (edge (slot t):ℝ) ≤ t := by (first | apply Nat.cast_le.2 | (rw [←Nat.cast_add_one];apply Nat.cast_le.2));unfold edge slot;/-> ⊢ max (16 * min 3000000 (min (t / 16) (t / 32768 + 1000000))) (32768 * (min 3000000 (min (t / 16) (t / 32768 + 1000000)) - 1000000)) ≤ t -/ omega
    linarith
  --> h : slot t < 3000000  ⊢ r ^ 2 ≤ ↑(edge (slot t + 1)) / 1000000
  · have : (t:ℝ)+1 ≤ edge (slot t+1) := by (first | apply Nat.cast_le.2 | (rw [←Nat.cast_add_one];apply Nat.cast_le.2));unfold edge slot at *;/-> h : min 3000000 (min (t / 16) (t / 32768 + 1000000)) < 3000000  ⊢ t + 1 ≤ max (16 * (min 3000000 (min (t / 16) (t / 32768 + 1000000)) + 1)) (32768 * (min 3000000 (min (t / 16) (t / 32768 + 1000000)) + 1 - 1000000)) -/ omega
    linarith
def ch (a:ℕ) (r:ℝ) := ∑ i∈range 10,cf a i*Real.exp (-ga i*r^2)
def la (a:ℕ) (r:ℝ) := ∑ i∈range 10,cf a i*(ga i*(4*(ga i*r^2*Real.exp (-ga i*r^2))-6*Real.exp (-ga i*r^2)))
def U (a:ℕ) (r:ℝ) := zz a/r*ch a r^2-zz a^2/8*ch a r^2+ch a r*la a r/2
def F (k a:ℕ) (r:ℝ) := if k=0 then U a r-NZ a*(1/r) else -ch a r^2
lemma eb (H:Lo.Facts) {j r i} (h:In j r) (hi:i∈range 10): el j i ≤ Real.exp (-ga i*r^2) ∧ Real.exp (-ga i*r^2) ≤ ex j i := by
  have g:0<ga i := by linarith [H.2.1 i (mem_range.1 hi)]
  have:=r0 j
  --> this : 0 ≤ rad j
  have:=h.p
  --> this : 0 < r
  simp only [el,ex,neg_mul]
  --> ⊢ (if j < 3000000 then Real.exp (-(ga i * rad (j + 1) ^ 2)) else 0) ≤ Real.exp (-(ga i * r ^ 2)) ∧ Real.exp (-(ga i * r ^ 2)) ≤ Real.exp (-(ga i * rad j ^ 2))
  constructor
  --> ⊢ (if j < 3000000 then Real.exp (-(ga i * rad (j + 1) ^ 2)) else 0) ≤ Real.exp (-(ga i * r ^ 2))
  · split_ifs with c
    --> c : j < 3000000  ⊢ Real.exp (-(ga i * rad (j + 1) ^ 2)) ≤ Real.exp (-(ga i * r ^ 2))
    · gcongr;/-> ⊢ r ≤ rad (j + 1) -/ exact h.u c
    --> c : ¬j < 3000000  ⊢ 0 ≤ Real.exp (-(ga i * r ^ 2))
    · positivity
  --> ⊢ Real.exp (-(ga i * r ^ 2)) ≤ Real.exp (-(ga i * rad j ^ 2))
  · gcongr;/-> ⊢ rad j ≤ r -/ exact h.l
lemma cb (H:Lo.Facts) {j r} (h:In j r) (a): xl j a ≤ ch a r∧ch a r ≤ xh j a :=
  ⟨sum_le_sum fun _ i=>(sc _ (eb H h i)).1,sum_le_sum fun _ i=>(sc _ (eb H h i)).2⟩
lemma c2 (H:Lo.Facts) {j r} (h:In j r) (a):ch a r^2 ≤ x2 j a := by
  have c:=cb H h a
  --> c : xl j a ≤ ch a r ∧ ch a r ≤ xh j a
  have:=mle ⟨neg_le_neg c.2,neg_le_neg c.1⟩ c
  --> this : ml (-xh j a) (-xl j a) (xl j a) (xh j a) ≤ -ch a r * ch a r
  unfold x2;/-> ⊢ ch a r ^ 2 ≤ -ml (-xh j a) (-xl j a) (xl j a) (xh j a) -/ linarith
lemma db (H:Lo.Facts) {j r i} (h:In j r) (hi:i∈range 10):
    ga i*(4*(ga i*r^2*Real.exp (-ga i*r^2))-6*Real.exp (-ga i*r^2))∈Set.Icc (dl j i) (dh j i) := by
  have G:=H.2.1 i (mem_range.1 hi)
  --> G : 4e-2 < ga i
  have g:0<ga i := by linarith
  obtain ⟨a,b⟩:=eb H h hi
  --> a : el j i ≤ Real.exp (-ga i * r ^ 2);  b : Real.exp (-ga i * r ^ 2) ≤ ex j i
  have:=r0 j
  --> this : 0 ≤ rad j
  have:=h.p
  --> this : 0 < r
  have l:=h.l
  --> l : rad j ≤ r
  have:0 ≤ el j i := by unfold el ex;/-> ⊢ 0 ≤ if j < 3000000 then Real.exp (-ga i * rad (j + 1) ^ 2) else 0 -/ positivity
  unfold dl dh
  --> ⊢ … ∈ Set.Icc (ga i * (4 * (ga i * rad j ^ 2 * el j i) - 6 * ex j i)) (ga i * ((4 * if j < 3000000 then ga i * rad (j + 1) ^ 2 * ex j i else 1e-3) - 6 * el j i))
  constructor
  --> ⊢ ga i * … ≤ ga i * (4 * (ga i * r ^ 2 * Real.exp (-ga i * r ^ 2)) - 6 * Real.exp (-ga i * r ^ 2))
  · gcongr
  --> ⊢ ga i * (4 * (ga i * r ^ 2 * Real.exp (-ga i * r ^ 2)) - 6 * Real.exp (-ga i * r ^ 2)) ≤ ga i * ((4 * if j < 3000000 then ga i * rad (j + 1) ^ 2 * ex j i else 1e-3) - 6 * el j i)
  gcongr ga i*(4*?_-6*?_)
  --> ⊢ ga i * r ^ 2 * Real.exp (-ga i * r ^ 2) ≤ if j < 3000000 then ga i * rad (j + 1) ^ 2 * ex j i else 1e-3
  split_ifs with c
  --> c : j < 3000000  ⊢ ga i * r ^ 2 * Real.exp (-ga i * r ^ 2) ≤ ga i * rad (j + 1) ^ 2 * ex j i
  · exact mul_le_mul (mul_le_mul_of_nonneg_left (pow_le_pow_left₀ h.p.le (h.u c) 2) g.le) b (Real.exp_pos _).le (mul_nonneg g.le (sq_nonneg _))
  --> c : ¬j < 3000000  ⊢ ga i * r ^ 2 * Real.exp (-ga i * r ^ 2) ≤ 1e-3
  have e:j=3000000 := le_antisymm (Nat.le_of_lt_succ h.b) (not_lt.1 c)
  have s:=(Real.sqrt_le_iff.1 l).2
  --> s : ↑(edge j) / 1000000 ≤ r ^ 2
  norm_num [e,edge] at s
  --> s : 65536 ≤ r ^ 2
  have t:2000 ≤ ga i*r^2 := by nlinarith
  rw [neg_mul,Real.exp_neg,mul_inv_le_iff₀ (Real.exp_pos _)]
  --> ⊢ ga i * r ^ 2 ≤ 1e-3 * Real.exp (ga i * r ^ 2)
  generalize ga i*r^2=w at t
  --> w : ℝ;  t : 2000 ≤ w  ⊢ w ≤ 1e-3 * Real.exp w
  nlinarith only [t,Real.quadratic_le_exp_of_nonneg (x:=w) (by linarith)]
lemma fb (H:Lo.Facts) {j r a} (h:In j r) (ha:a∈range 6) (k):FF k a j ≤ F k a r := by
  unfold FF F
  --> ⊢ (if k = 0 then pot j a else -x2 j a) ≤ if k = 0 then U a r - NZ a * (1 / r) else -ch a r ^ 2
  split_ifs
  swap
  --> h✝ : ¬k = 0  ⊢ -x2 j a ≤ -ch a r ^ 2
  · exact neg_le_neg (c2 H h a)
  --> h✝ : k = 0  ⊢ pot j a ≤ U a r - NZ a * (1 / r)
  obtain ⟨z,n⟩:=H.2.2.1 a (mem_range.1 ha)
  --> z : 0 < zz a;  n : 0 < nu 0 a
  have c:=cb H h a
  --> c : xl j a ≤ ch a r ∧ ch a r ≤ xh j a
  have A:=mle (y:=la a r) c ⟨sum_le_sum fun i m=>(sc (cf a i) (db H h m)).1,sum_le_sum fun i m=>(sc (cf a i) (db H h m)).2⟩
  --> A : ml (xl j a) (xh j a) (∑ i ∈ range 10, min (cf a i * dl j i) (cf a i * dh j i)) (∑ i ∈ range 10, max (cf a i * dl j i) (cf a i * dh j i)) ≤ ch a r * la a r
  have B:=mul_le_mul_of_nonneg_left (c2 H h a) (show 0 ≤ zz a^2/8 by positivity)
  --> B : zz a ^ 2 / 8 * ch a r ^ 2 ≤ zz a ^ 2 / 8 * x2 j a
  have C:nu j a/r ≤ (zz a*ch a r^2-NZ a)/r := div_le_div_of_nonneg_right (by unfold nu;nlinarith only [mle c c,z]) h.p.le
  have D:cou j a ≤ nu j a/r := by
    unfold cou;split_ifs with p q
    --> p : nu j a < 0  ⊢ nu j a / rad j ≤ nu j a / r
    · have:j≠0 := by rintro rfl;/-> h : In 0 r;  c : xl 0 a ≤ ch a r ∧ ch a r ≤ xh 0 a;  A : ml (xl 0 a) (xh 0 a) (∑ i ∈ range 10, min (cf a i * dl 0 i) (cf a i * dh 0 i)) (∑ i ∈ range 10, max (cf a i * dl 0 i) (cf a i * dh 0 i)) ≤ ch a r * la a r;  B : zz a ^ 2 / 8 * ch a r ^ 2 ≤ zz a ^ 2 / 8 * x2 0 a;  C : nu 0 a / r ≤ (zz a * ch a r ^ 2 - NZ a) / r;  p : nu 0 a < 0  ⊢ False -/ linarith
      have:0<edge j := by unfold edge;/-> ⊢ 0 < max (16 * j) (32768 * (j - 1000000)) -/ omega
      rw [div_le_div_iff₀ (by unfold rad;positivity) h.p];/-> ⊢ nu j a * r ≤ nu j a * rad j -/ nlinarith only [p,h.l]
    --> p : ¬nu j a < 0;  q : j < 3000000  ⊢ nu j a / rad (j + 1) ≤ nu j a / r
    · exact div_le_div_of_nonneg_left (not_lt.1 p) h.p (h.u q)
    --> p : ¬nu j a < 0;  q : ¬j < 3000000  ⊢ 0 ≤ nu j a / r
    · exact div_nonneg (not_lt.1 p) h.p.le
  unfold pot U
  --> ⊢ cou j a - zz a ^ 2 / 8 * x2 j a + ml (xl j a) (xh j a) (∑ i ∈ range 10, min (cf a i * dl j i) (cf a i * dh j i)) (∑ i ∈ range 10, max (cf a i * dl j i) (cf a i * dh j i)) / 2 ≤ zz a / r * ch a r ^ 2 - zz a ^ 2 / 8 * ch a r ^ 2 + ch a r * la a r / 2 - NZ a * (1 / r)
  linear_combination A/2+B+C+D
lemma rs (k a j):rise k a (j+1)=rise k a j+max 0 (FF k a (j+1)-FF k a j) := by rw [rise];/-> ⊢ (if j + 1 = 0 then 0 else rise k a (j + 1 - 1) + max 0 (FF k a (j + 1) - FF k a (j + 1 - 1))) = … -/ simp
lemma rm (k a):Monotone (rise k a) := monotone_nat_of_le_succ fun j=>by simp [rs]
lemma fm (k a):Antitone (fall k a) := antitone_nat_of_succ_le fun j=>by
  --> ⊢ fall k a (j + 1) ≤ fall k a j
  simp only [fall,rs];/-> ⊢ FF k a (j + 1) - (rise k a j + max 0 (FF k a (j + 1) - FF k a j)) ≤ FF k a j - rise k a j -/ linarith [le_max_right 0 (FF k a (j+1)-FF k a j)]
lemma sm {s t} (h:s ≤ t):slot s ≤ slot t := by unfold slot;/-> ⊢ min 3000000 (min (s / 16) (s / 32768 + 1000000)) ≤ min 3000000 (min (t / 16) (t / 32768 + 1000000)) -/ omega
def pt (p:ℕ→ℕ):Space := .toLp 2 fun k=>((p k:ℝ)-262144)/1000
lemma rp {a} (h:a∈range 6):RR a=pt (PN a) := by
  ext k;/-> k : Fin 3  ⊢ (RR a).ofLp k = (pt (PN a)).ofLp k -/ fin_cases h <;> fin_cases k <;> norm_num [RR,pt,PN,NX]
def co (v:Space) (k:Fin 3) := 1000*v k+262144
lemma ds (v p):1000000*‖v-pt p‖^2=(co v 0-p 0)^2+(co v 1-p 1)^2+(co v 2-p 2)^2 := by
  simp [EuclideanSpace.norm_sq_eq,Fin.sum_univ_three,pt,co];/-> ⊢ 1000000 * ((v.ofLp 0 - (↑(p 0) - 262144) / 1000) ^ 2 + (v.ofLp 1 - (↑(p 1) - 262144) / 1000) ^ 2 + (v.ofLp 2 - (↑(p 2) - 262144) / 1000) ^ 2) = (1000 * v.ofLp 0 + 262144 - ↑(p 0)) ^ 2 + (1000 * v.ofLp 1 + 262144 - ↑(p 1)) ^ 2 + (1000 * v.ofLp 2 + 262144 - ↑(p 2)) ^ 2 -/ ring
def Seg (x w:ℕ) (t:ℝ) := x ≤ t∧t ≤ x+w
lemma cs (a b:ℕ):((a-b:ℕ):ℝ)=max ((a:ℝ)-b) 0 := by
  rcases le_total a b with h|h <;> simp [h]
lemma nf {x w t} (h:Seg x w t) (p:ℕ):(near x w p:ℝ) ≤ (t-p)^2∧(t-p)^2 ≤ far x w p := by
  rw [←sq_abs,sq]
  --> ⊢ ↑(near x w p) ≤ |t - ↑p| * |t - ↑p| ∧ |t - ↑p| * |t - ↑p| ≤ ↑(far x w p)
  simp only [near,far,Nat.cast_mul]
  --> ⊢ ↑(max (x - p) (p - (x + w))) * ↑(max (x - p) (p - (x + w))) ≤ |t - ↑p| * |t - ↑p| ∧ |t - ↑p| * |t - ↑p| ≤ ↑(max (x + w - p) (p - x)) * ↑(max (x + w - p) (p - x))
  unfold Seg at h
  --> h : ↑x ≤ t ∧ t ≤ ↑x + ↑w
  constructor <;> apply mul_self_le_mul_self (by positivity) <;> simp only [Nat.cast_max,cs,Nat.cast_add] <;> grind
lemma so (r):softCoulomb mu r=sof (r^2) := softCoulomb_eq_boys _ _
lemma sb (H:Lo.Facts) {r:ℝ} {t:ℕ} (h:1000000*r^2 ≤ t):sl (slot t) ≤ softCoulomb mu r := by
  unfold sl;split_ifs with c
  swap
  --> c : ¬slot t < 3000000  ⊢ 0 ≤ softCoulomb mu r
  · exact softCoulomb_nonneg H.1.le _
  --> c : slot t < 3000000  ⊢ sof (rad (slot t + 1) ^ 2) ≤ softCoulomb mu r
  have : (t:ℝ) ≤ edge (slot t+1) := by (first | apply Nat.cast_le.2 | (rw [←Nat.cast_add_one];apply Nat.cast_le.2));unfold edge slot at *;/-> c : min 3000000 (min (t / 16) (t / 32768 + 1000000)) < 3000000  ⊢ t ≤ max (16 * (min 3000000 (min (t / 16) (t / 32768 + 1000000)) + 1)) (32768 * (min 3000000 (min (t / 16) (t / 32768 + 1000000)) + 1 - 1000000)) -/ omega
  have b:r^2 ≤ rad (slot t+1)^2 := by generalize slot t+1=n at *;unfold rad;rw [Real.sq_sqrt (by positivity)];/-> n : ℕ;  this : ↑t ≤ ↑(edge n)  ⊢ r ^ 2 ≤ ↑(edge n) / 1000000 -/ linarith
  rw [←so];unfold softCoulomb
  --> ⊢ 2 / √Real.pi * ∫ (t_1 : ℝ) in 0..mu, Real.exp (-t_1 ^ 2 * rad (slot t + 1) ^ 2) ≤ 2 / √Real.pi * ∫ (t : ℝ) in 0..mu, Real.exp (-t ^ 2 * r ^ 2)
  refine mul_le_mul_of_nonneg_left (intervalIntegral.integral_mono_on H.1.le (Continuous.intervalIntegrable (by fun_prop) _ _) (Continuous.intervalIntegrable (by fun_prop) _ _) fun x _=>?_) (by positivity)
  --> x : ℝ;  x✝ : x ∈ Set.Icc 0 mu  ⊢ Real.exp (-x ^ 2 * rad (slot t + 1) ^ 2) ≤ Real.exp (-x ^ 2 * r ^ 2)
  apply Real.exp_le_exp.2;/-> ⊢ -x ^ 2 * rad (slot t + 1) ^ 2 ≤ -x ^ 2 * r ^ 2 -/ nlinarith [sq_nonneg x]
def J (v:Space) := ∑ a∈range 44,qq a*softCoulomb mu ‖v-pt (PP a)‖
def tot (k:ℕ) (v:Space) := ∑ a∈range 6,F k a ‖v-RR a‖+if k=0 then J v else 0
lemma cl (H:Lo.Facts) {v w x y z} (k) (p:∀a,0<‖v-RR a‖) (X:Seg x w (co v 0)) (Y:Seg y w (co v 1)) (Z:Seg z w (co v 2)):cell k w x y z ≤ tot k v := by
  have u (P:ℕ→ℕ):1000000*‖v-pt P‖^2 ≤ (far x w (P 0)+far y w (P 1)+far z w (P 2):ℕ) := by
    rw [ds];push_cast;/-> ⊢ (co v 0 - ↑(P 0)) ^ 2 + (co v 1 - ↑(P 1)) ^ 2 + (co v 2 - ↑(P 2)) ^ 2 ≤ ↑(far x w (P 0)) + ↑(far y w (P 1)) + ↑(far z w (P 2)) -/ exact add_le_add_three (nf X _).2 (nf Y _).2 (nf Z _).2
  unfold cell tot
  --> ⊢ (∑ a ∈ range 6, (fall k a (slot (far x w (PN a 0) + far y w (PN a 1) + far z w (PN a 2))) + rise k a (slot (near x w (PN a 0) + near y w (PN a 1) + near z w (PN a 2)))) + if k = 0 then ∑ a ∈ range 44, qq a * sl (slot (far x w (PP a 0) + far y w (PP a 1) + far z w (PP a 2))) else 0) ≤ ∑ a ∈ range 6, F k a ‖v - RR a‖ + if k = 0 then J v else 0
  refine add_le_add (sum_le_sum fun a h=>?_) ?_
  --> a : ℕ;  h : a ∈ range 6  ⊢ … + … ≤ F k a ‖v - RR a‖
  · refine le_trans ?_ (fb H (ixi (p a)) h k)
    --> ⊢ … ≤ FF k a (ix ‖v - RR a‖)
    rw [show ∀j,FF k a j=fall k a j+rise k a j by simp [fall]]
    --> ⊢ … ≤ fall k a (ix ‖v - RR a‖) + rise k a (ix ‖v - RR a‖)
    refine add_le_add (fm k a (sm (Nat.floor_le_of_le ?_))) (rm k a (sm (Nat.le_floor ?_))) <;> rw [rp h]
    --> ⊢ 1000000 * ‖v - pt (PN a)‖ ^ 2 ≤ ↑(far x w (PN a 0) + far y w (PN a 1) + far z w (PN a 2))
    · exact u _
    --> ⊢ ↑(near x w (PN a 0) + near y w (PN a 1) + near z w (PN a 2)) ≤ 1000000 * ‖v - pt (PN a)‖ ^ 2
    rw [ds];push_cast;/-> ⊢ ↑(near x w (PN a 0)) + ↑(near y w (PN a 1)) + ↑(near z w (PN a 2)) ≤ (co v 0 - ↑(PN a 0)) ^ 2 + (co v 1 - ↑(PN a 1)) ^ 2 + (co v 2 - ↑(PN a 2)) ^ 2 -/ exact add_le_add_three (nf X _).1 (nf Y _).1 (nf Z _).1
  --> ⊢ (if k = 0 then … else 0) ≤ if k = 0 then J v else 0
  split_ifs
  --> h✝ : k = 0
  --> ⊢ ∑ a ∈ range 44, qq a * sl (slot (far x w (PP a 0) + far y w (PP a 1) + far z w (PP a 2))) ≤ J v
  · exact sum_le_sum fun a h=>mul_le_mul_of_nonneg_left (sb H (u _)) (H.2.2.2.1 a (mem_range.1 h)).le
  --> h✝ : ¬k = 0  ⊢ 0 ≤ 0
  rfl
lemma half {x d t} (h:Seg x (2^(d+1)) t):∃a<2,Seg (x+a*2^d) (2^d) t := by
  unfold Seg at *
  --> h : ↑x ≤ t ∧ t ≤ ↑x + ↑(2 ^ (d + 1))
  --> ⊢ ∃ a < 2, ↑(x + a * 2 ^ d) ≤ t ∧ t ≤ ↑(x + a * 2 ^ d) + ↑(2 ^ d)
  push_cast [pow_succ] at *
  --> h : ↑x ≤ t ∧ t ≤ ↑x + 2 ^ d * 2  ⊢ ∃ a < 2, ↑x + ↑a * 2 ^ d ≤ t ∧ t ≤ ↑x + ↑a * 2 ^ d + 2 ^ d
  rcases le_total t (x+2^d) with c|c
  --> c : t ≤ ↑x + 2 ^ d
  · refine ⟨0,by omega,?_,?_⟩ <;> push_cast <;> linarith
  --> c : ↑x + 2 ^ d ≤ t
  · refine ⟨1,by omega,?_,?_⟩ <;> push_cast <;> linarith
lemma tree (H:Lo.Facts) {v} (k) (p:∀a,0<‖v-RR a‖) (d):∀{x y z},Seg x (2^d) (co v 0)→Seg y (2^d) (co v 1)→Seg z (2^d) (co v 2)→bad k d x y z=0→aim k ≤ tot k v := by
  induction d using Nat.strong_induction_on with | _ d ih=>
  --> ih : ∀ m < d, ∀ {x y z : ℕ}, Seg x (2 ^ m) (co v 0) → Seg y (2 ^ m) (co v 1) → Seg z (2 ^ m) (co v 2) → bad k m x y z = 0 → aim k ≤ tot k v
  intro x y z X Y Z h
  --> x y z : ℕ;  X : Seg x (2 ^ d) (co v 0);  Y : Seg y (2 ^ d) (co v 1);  Z : Seg z (2 ^ d) (co v 2)
  --> h : bad k d x y z = 0
  by_cases c:aim k<cell k (2^d) x y z
  --> c : aim k < cell k (2 ^ d) x y z
  · exact c.le.trans (cl H k p X Y Z)
  --> c : ¬aim k < cell k (2 ^ d) x y z
  rw [bad,if_neg c] at h
  --> h : (if d = 0 then 1 else ∑ a ∈ range 2, ∑ b ∈ range 2, ∑ c ∈ range 2, bad k (d - 1) (x + a * 2 ^ (d - 1)) (y + b * 2 ^ (d - 1)) (z + c * 2 ^ (d - 1))) = 0
  rcases d with _|d
  --> ih : ∀ m < 0, ∀ {x y z : ℕ}, Seg x (2 ^ m) (co v 0) → Seg y (2 ^ m) (co v 1) → Seg z (2 ^ m) (co v 2) → bad k m x y z = 0 → aim k ≤ tot k v
  --> X : Seg x (2 ^ 0) (co v 0);  Y : Seg y (2 ^ 0) (co v 1);  Z : Seg z (2 ^ 0) (co v 2)
  --> h : (if 0 = 0 then 1 else ∑ a ∈ range 2, ∑ b ∈ range 2, ∑ c ∈ range 2, bad k (0 - 1) (x + a * 2 ^ (0 - 1)) (y + b * 2 ^ (0 - 1)) (z + c * 2 ^ (0 - 1))) = 0
  --> c : ¬aim k < cell k (2 ^ 0) x y z
  · simp at h
  --> ih : ∀ m < d + 1, …;  X : Seg x (2 ^ (d + 1)) (co v 0);  Y : Seg y (2 ^ (d + 1)) (co v 1)
  --> Z : Seg z (2 ^ (d + 1)) (co v 2)
  --> h : (if d + 1 = 0 then 1 else ∑ a ∈ range 2, ∑ b ∈ range 2, ∑ c ∈ range 2, bad k (d + 1 - 1) (x + a * 2 ^ (d + 1 - 1)) (y + b * 2 ^ (d + 1 - 1)) (z + c * 2 ^ (d + 1 - 1))) = 0
  --> c : ¬aim k < cell k (2 ^ (d + 1)) x y z
  obtain ⟨a,A,X⟩:=half X
  --> a : ℕ;  A : a < 2;  X : Seg (x + a * 2 ^ d) (2 ^ d) (co v 0)
  obtain ⟨b,B,Y⟩:=half Y
  --> b : ℕ;  B : b < 2;  Y : Seg (y + b * 2 ^ d) (2 ^ d) (co v 1)
  obtain ⟨c,C,Z⟩:=half Z
  --> c : ℕ;  C : c < 2;  Z : Seg (z + c * 2 ^ d) (2 ^ d) (co v 2)
  rw [if_neg (by omega)] at h
  --> h : ∑ a ∈ range 2, ∑ b ∈ range 2, ∑ c ∈ range 2, bad k (d + 1 - 1) (x + a * 2 ^ (d + 1 - 1)) (y + b * 2 ^ (d + 1 - 1)) (z + c * 2 ^ (d + 1 - 1)) = 0
  simp only [sum_eq_zero_iff,mem_range,Nat.add_sub_cancel] at h
  --> h : ∀ i < 2, ∀ i_1 < 2, ∀ i_2 < 2, bad k d (x + i * 2 ^ d) (y + i_1 * 2 ^ d) (z + i_2 * 2 ^ d) = 0
  exact ih d (by omega) X Y Z (h a A b B c C)
lemma every (H:Lo.Facts) {v} (k) (K:k<2) (p:∀a,0<‖v-RR a‖):aim k ≤ tot k v := by
  by_cases h:∀i,Seg 0 (2^(18+1)) (co v i)
  --> h : ∀ (i : Fin 3), Seg 0 (2 ^ (18 + 1)) (co v i)
  · obtain ⟨a,A,X⟩:=half (h 0)
    --> a : ℕ;  A : a < 2;  X : Seg (0 + a * 2 ^ 18) (2 ^ 18) (co v 0)
    obtain ⟨b,B,Y⟩:=half (h 1)
    --> b : ℕ;  B : b < 2;  Y : Seg (0 + b * 2 ^ 18) (2 ^ 18) (co v 1)
    obtain ⟨c,C,Z⟩:=half (h 2)
    --> c : ℕ;  C : c < 2;  Z : Seg (0 + c * 2 ^ 18) (2 ^ 18) (co v 2)
    apply tree H k p 18 X Y Z
    --> ⊢ bad k 18 (0 + a * 2 ^ 18) (0 + b * 2 ^ 18) (0 + c * 2 ^ 18) = 0
    convert H.2.2.2.2.2.2.1 k K (a+2*b+4*c) (by omega) using 2 <;> omega
  --> h : ¬∀ (i : Fin 3), Seg 0 (2 ^ (18 + 1)) (co v i)
  refine (H.2.2.2.2.1 k K).le.trans (le_add_of_le_of_nonneg (sum_le_sum fun a A=>fb H ⟨p a,by omega,?_,by omega⟩ A k) ?_)
  --> a : ℕ;  A : a ∈ range 6  ⊢ rad 3000000 ≤ ‖v - RR a‖
  · obtain ⟨i,h⟩:=not_forall.1 h
    --> i : Fin 3;  h : ¬Seg 0 (2 ^ (18 + 1)) (co v i)
    have b:|RR a i| ≤ 6 := by fin_cases A <;> fin_cases i <;> norm_num [RR,NX,abs_le]
    have c:|v i-RR a i| ≤ ‖v-RR a‖ := PiLp.norm_apply_le (v-RR a) i
    have d:rad 3000000 ≤ 256 := Real.sqrt_le_iff.2 (by norm_num [edge])
    rw [abs_le] at b c
    --> b : -6 ≤ (RR a).ofLp i ∧ (RR a).ofLp i ≤ 6
    --> c : -‖v - RR a‖ ≤ v.ofLp i - (RR a).ofLp i ∧ v.ofLp i - (RR a).ofLp i ≤ ‖v - RR a‖
    by_contra e
    --> e : ¬rad 3000000 ≤ ‖v - RR a‖  ⊢ False
    apply h;unfold Seg co;push_cast;/-> ⊢ 0 ≤ 1000 * v.ofLp i + 262144 ∧ 1000 * v.ofLp i + 262144 ≤ 0 + 524288 -/ constructor <;> linarith
  --> ⊢ 0 ≤ if k = 0 then J v else 0
  split_ifs
  --> h✝ : k = 0  ⊢ 0 ≤ J v
  · exact sum_nonneg fun a h=>mul_nonneg (H.2.2.2.1 a (mem_range.1 h)).le (softCoulomb_nonneg H.1.le _)
  --> h✝ : ¬k = 0  ⊢ 0 ≤ 0
  rfl
end LB
end
end

-- Module An
section
noncomputable section
namespace LB
open QM Numerics Finset MeasureTheory
def chi (a:ℕ) (x:Space) := ∑ i∈range 10,cf a i*gto (ga i) (RR a) 0 x
lemma che (a x):ch a ‖x-RR a‖=chi a x := by simp [chi,ch,gto]
@[fun_prop] lemma chs (a):ContDiff ℝ (⊤:ℕ∞) (chi a) := by unfold chi;/-> ⊢ ContDiff ℝ ↑⊤ fun x => ∑ i ∈ range 10, cf a i * gto (ga i) (RR a) 0 x -/ fun_prop
lemma gp (H:Lo.Facts) {i} (h:i∈range 10):0<ga i := by linarith [H.2.1 i (mem_range.1 h)]
lemma cht (H:Lo.Facts) (a):Trial (chi a) := Trial.sum _ fun i h=>by
  --> ⊢ Trial fun x => cf a i * gto (ga i) (RR a) 0 x
  have:=gp H h;/-> this : 0 < ga i -/ fun_prop (disch:=assumption)
lemma ls (a n x):lap (fun x=>∑ i∈range n,cf a i*gto (ga i) (RR a) 0 x) x=∑ i∈range n,cf a i*lap (gto (ga i) (RR a) 0) x := by
  induction n with
  --> ⊢ lap (fun x => ∑ i ∈ range 0, cf a i * gto (ga i) (RR a) 0 x) x = ∑ i ∈ range 0, …
  | zero=> unfold lap pd;/-> ⊢ ∑ k, (fderiv ℝ (fun x => (fderiv ℝ … x) (unit k)) x) (unit k) = ∑ i ∈ range 0, cf a i * ∑ k, (fderiv ℝ (fun x => (fderiv ℝ (gto (ga i) (RR a) 0) x) (unit k)) x) (unit k) -/ simp
  | succ n h=>
    --> h : lap (fun x => ∑ i ∈ range n, cf a i * gto (ga i) (RR a) 0 x) x = ∑ i ∈ range n, cf a i * lap (gto (ga i) (RR a) 0) x
    --> ⊢ lap (fun x => ∑ i ∈ range (n + 1), cf a i * gto (ga i) (RR a) 0 x) x = ∑ i ∈ range (n + 1), …
    simp only [sum_range_succ]
    --> ⊢ lap (fun x => ∑ i ∈ range n, cf a i * gto (ga i) (RR a) 0 x + cf a n * gto (ga n) (RR a) 0 x) x = ∑ i ∈ range n, … + cf a n * lap (gto (ga n) (RR a) 0) x
    rw [Harmonic.lap_add (by fun_prop) (by fun_prop),h,Harmonic.lap_const_mul]
lemma lae (a x):la a ‖x-RR a‖=lap (chi a) x := by
  unfold chi la;rw [ls]
  --> ⊢ ∑ i ∈ range 10, cf a i * (ga i * (4 * (ga i * ‖x - RR a‖ ^ 2 * Real.exp (-ga i * ‖x - RR a‖ ^ 2)) - 6 * Real.exp (-ga i * ‖x - RR a‖ ^ 2))) = ∑ i ∈ range 10, cf a i * lap (gto (ga i) (RR a) 0) x
  refine sum_congr rfl fun i _=>?_
  --> i : ℕ;  x✝ : i ∈ range 10
  --> ⊢ cf a i * (ga i * (4 * (ga i * ‖x - RR a‖ ^ 2 * Real.exp (-ga i * ‖x - RR a‖ ^ 2)) - 6 * Real.exp (-ga i * ‖x - RR a‖ ^ 2))) = cf a i * lap (gto (ga i) (RR a) 0) x
  simp [lap_gto,gto,Fin.sum_univ_three,Fin.prod_univ_three,EuclideanSpace.norm_sq_eq,-mul_eq_mul_left_iff];ring
lemma lat (H:Lo.Facts) (a):Trial (lap (chi a)) := by
  unfold chi;rw [funext (ls a 10)]
  --> ⊢ Trial fun x => ∑ i ∈ range 10, cf a i * lap (gto (ga i) (RR a) 0) x
  exact Trial.sum _ fun i h=>by have:=gp H h;/-> i : ℕ;  h : i ∈ range 10;  this : 0 < ga i  ⊢ Trial fun x => cf a i * lap (gto (ga i) (RR a) 0) x -/ fun_prop (disch:=assumption)
def W (a:ℕ) (x:Space) := U a ‖x-RR a‖
lemma ww (H:Lo.Facts) (a):Weight (W a) := by
  have c:=(cht H a).tempered.slow
  --> c : Slow (chi a)
  have l:=(lat H a).tempered.slow
  --> l : Slow (lap (chi a))
  have w:Weight fun x:Space=>zz a/‖x-RR a‖-zz a^2/8 := by fun_prop
  convert ((w.mul_slow c).mul_slow c).add (((Weight.const (1/2)).mul_slow c).mul_slow l) using 1
  --> ⊢ W a = fun x => (zz a / ‖x - RR a‖ - zz a ^ 2 / 8) * chi a x * chi a x + 1 / 2 * chi a x * lap (chi a) x
  ext x;simp only [W,U,che,lae];/-> x : Space  ⊢ zz a / ‖x - RR a‖ * chi a x ^ 2 - zz a ^ 2 / 8 * chi a x ^ 2 + chi a x * lap (chi a) x / 2 = … -/ ring
def orb (a:ℕ) (x:Space) := Real.exp (-zz a*‖x-RR a‖)*chi a x
lemma ot (H:Lo.Facts) {a} (h:a∈range 6):Trial (orb a) := by
  have:=cht H a
  --> this : Trial (chi a)
  have:=(H.2.2.1 a (mem_range.1 h)).1
  --> this : 0 < zz a
  unfold orb;/-> ⊢ Trial fun x => Real.exp (-zz a * ‖x - RR a‖) * chi a x -/ fun_prop (disch:=assumption)
lemma atom (H:Lo.Facts) {a} (h:a∈range 6) {u:Space→ℝ} (hu:Test u):
    0 ≤ (∫x,chi a x^2*gradSq u x/2-W a x*u x^2)+3*zz a^5/(8*Real.pi)*(∫x,orb a x*u x)^2 := by
  have c:=cht H a
  --> c : Trial (chi a)
  have l:=lat H a
  --> l : Trial (lap (chi a))
  have t:=hu.smooth_mul (chs a)
  --> t : Test fun x => chi a x * u x
  have g:=hydrogen_gap (H.2.2.1 a (mem_range.1 h)).1 (RR a) t
  --> g : (-zz a ^ 2 / 8 * ∫ (x : Space), (chi a x * u x) ^ 2) - 3 * zz a ^ 5 / (8 * Real.pi) * (∫ (x : Space), Real.exp (-zz a * ‖x - RR a‖) * (chi a x * u x)) ^ 2 ≤ form₁ (fun x => -zz a / ‖x - RR a‖) (fun x => chi a x * u x) fun x => chi a x * u x
  rw [form₁_self (by fun_prop) t.trial] at g
  --> g : … ≤ (∫ (x : Space), gradSq (fun x => chi a x * u x) x) / 2 + ∫ (x : Space), -zz a / ‖x - RR a‖ * (chi a x * u x) ^ 2
  have I (k):Integrable fun x=>chi a x*pd (unit k) (pd (unit k) (chi a)) x*u x^2 :=
    (hu.pow 2).integrable_mul ((chs a).mul (Harmonic.smooth_pd (Harmonic.smooth_pd (chs a) _) _)).continuous
  have k:∫x,gradSq (fun x=>chi a x*u x) x=(∫x,chi a x^2*gradSq u x)-∫x,chi a x*lap (chi a) x*u x^2 := by
    simp only [gradSq,lap,mul_sum,sum_mul]
    --> ⊢ ∫ (x : Space), ∑ k, pd (unit k) (fun x => chi a x * u x) x ^ 2 = (∫ (x : Space), ∑ i, chi a x ^ 2 * pd (unit i) u x ^ 2) - ∫ (x : Space), ∑ i, chi a x * pd (unit i) (pd (unit i) (chi a)) x * u x ^ 2
    rw [integral_finsetSum _ fun k _=>I k,integral_finsetSum _ (by intros;fun_prop),integral_finsetSum _ (by intros;/-> i✝ : Fin 3;  a✝ : i✝ ∈ univ  ⊢ Integrable (fun x => chi a x ^ 2 * pd (unit i✝) u x ^ 2) volume -/ fun_prop)]
    --> ⊢ ∑ i, ∫ (a_1 : Space), pd (unit i) (fun x => chi a x * u x) a_1 ^ 2 = (∑ i, ∫ (a_1 : Space), chi a a_1 ^ 2 * pd (unit i) u a_1 ^ 2) - ∑ i, ∫ (a_1 : Space), chi a a_1 * pd (unit i) (pd (unit i) (chi a)) a_1 * u a_1 ^ 2
    simp only [integral_pd_mul_sq (chs a) hu,sum_sub_distrib]
  have e (x):chi a x^2*gradSq u x/2-W a x*u x^2=chi a x^2*gradSq u x/2-chi a x*lap (chi a) x*u x^2/2+ -zz a/‖x-RR a‖*(chi a x*u x)^2+zz a^2/8*(chi a x*u x)^2 := by
    simp only [W,U,che,lae];/-> ⊢ chi a x ^ 2 * gradSq u x / 2 - (zz a / ‖x - RR a‖ * chi a x ^ 2 - zz a ^ 2 / 8 * chi a x ^ 2 + chi a x * lap (chi a) x / 2) * u x ^ 2 = … -/ ring
  have o (x):orb a x*u x=Real.exp (-zz a*‖x-RR a‖)*(chi a x*u x) := mul_assoc _ _ _
  simp only [e,o]
  --> ⊢ 0 ≤ (∫ (x : Space), chi a x ^ 2 * gradSq u x / 2 - chi a x * lap (chi a) x * u x ^ 2 / 2 + -zz a / ‖x - RR a‖ * (chi a x * u x) ^ 2 + zz a ^ 2 / 8 * (chi a x * u x) ^ 2) + 3 * zz a ^ 5 / (8 * Real.pi) * (∫ (x : Space), Real.exp (-zz a * ‖x - RR a‖) * (chi a x * u x)) ^ 2
  generalize lap (chi a)=L at *
  --> L : Space → ℝ;  l : Trial L;  k : … = … - ∫ (x : Space), chi a x * L x * u x ^ 2
  --> e : ∀ (x : Space), … = chi a x ^ 2 * gradSq u x / 2 - chi a x * L x * u x ^ 2 / 2 + … + zz a ^ 2 / 8 * (chi a x * u x) ^ 2
  --> ⊢ 0 ≤ (∫ (x : Space), chi a x ^ 2 * gradSq u x / 2 - chi a x * L x * u x ^ 2 / 2 + … + zz a ^ 2 / 8 * (chi a x * u x) ^ 2) + …
  rw [integral_add,integral_add,integral_sub,integral_div,integral_div,integral_const_mul]
  --> ⊢ 0 ≤ (((∫ (a_1 : Space), chi a a_1 ^ 2 * gradSq u a_1) / 2 - (∫ (a_1 : Space), chi a a_1 * L a_1 * u a_1 ^ 2) / 2 + ∫ (a_1 : Space), -zz a / ‖a_1 - RR a‖ * (chi a a_1 * u a_1) ^ 2) + zz a ^ 2 / 8 * ∫ (a_1 : Space), (chi a a_1 * u a_1) ^ 2) + …
  · linarith
  --> ⊢ Integrable (fun a_1 => chi a a_1 ^ 2 * gradSq u a_1 / 2) volume
  all_goals fun_prop
lemma ie {z:ℝ} (h:0<z) (c:Space):∫x,Real.exp (-z*‖x-c‖)^2=Real.pi/z^3 := by
  rw [integral_sub_right_eq_self (fun x:Space=>Real.exp (-z*‖x‖)^2)]
  have m:(0,0,0)∈hydrogenShells 1 := by simp [hydrogenShells]
  have e:=hydrogenState_orthonormal h m m
  simp only [hydrogenState_zero h,←sq,mul_pow,integral_const_mul,if_true] at e
  rw [Real.sq_sqrt (by positivity)] at e
  rw [eq_inv_of_mul_eq_one_right e,inv_div]
lemma no (H:Lo.Facts) {a} (h:a∈range 6):∫x,orb a x^2 ≤ nrm a := by
  have b (i):0 ≤ bd i := by unfold bd;/-> ⊢ 0 ≤ ↑i / 4 -/ positivity
  have z (i):0<zz a+bd i := by linarith [b i,(H.2.2.1 a (mem_range.1 h)).1]
  have I (i):Integrable fun x=>bc a i*Real.exp (-(zz a+bd i)*‖x-RR a‖)^2 := by have:=z i;/-> this : 0 < zz a + bd i -/ fun_prop (disch:=assumption)
  have:=ot H h
  --> this : Trial (orb a)
  simp only [nrm,←ie (z _) (RR a),←integral_const_mul]
  --> ⊢ ∫ (x : Space), orb a x ^ 2 ≤ ∑ x ∈ range 12, ∫ (a_1 : Space), bc a x * Real.exp (-(zz a + bd x) * ‖a_1 - RR a‖) ^ 2
  rw [←integral_finsetSum _ fun i _=>I i]
  --> ⊢ ∫ (x : Space), orb a x ^ 2 ≤ ∫ (a_1 : Space), ∑ i ∈ range 12, bc a i * Real.exp (-(zz a + bd i) * ‖a_1 - RR a‖) ^ 2
  refine integral_mono_ae (by fun_prop) (integrable_finsetSum _ fun i _=>I i) ?_
  --> ⊢ (fun x => orb a x ^ 2) ≤ᵐ[volume] fun a_1 => …
  filter_upwards [volume.ae_ne (RR a)] with x p
  --> x : Space;  p : x ≠ RR a
  --> ⊢ orb a x ^ 2 ≤ ∑ i ∈ range 12, bc a i * Real.exp (-(zz a + bd i) * ‖x - RR a‖) ^ 2
  have j:=ixi (norm_sub_pos_iff.2 p)
  --> j : In (ix ‖x - RR a‖) ‖x - RR a‖
  simp only [orb,←che]
  --> ⊢ (Real.exp (-zz a * ‖x - RR a‖) * ch a ‖x - RR a‖) ^ 2 ≤ …
  generalize ‖x-RR a‖=r at j
  --> r : ℝ;  j : In (ix r) r
  --> ⊢ (Real.exp (-zz a * r) * ch a r) ^ 2 ≤ ∑ i ∈ range 12, bc a i * Real.exp (-(zz a + bd i) * r) ^ 2
  have c:ch a r^2 ≤ ∑i∈range 12,bc a i*Real.exp (-(2*bd i)*r) := by
    refine (c2 H j a).trans ((H.2.2.2.2.2.1 _ j.b a (mem_range.1 h)).trans (sum_le_sum fun i _=>(sc _ ⟨?_,?_⟩).1))
    --> i : ℕ;  x✝ : i ∈ range 12
    --> ⊢ (if ix r < 3000000 ∨ i = 0 then Real.exp (-(2 * bd i) * rad (ix r + 1)) else 0) ≤ Real.exp (-(2 * bd i) * r)
    · split_ifs with c
      --> c : ix r < 3000000 ∨ i = 0  ⊢ Real.exp (-(2 * bd i) * rad (ix r + 1)) ≤ Real.exp (-(2 * bd i) * r)
      · rcases c with c|c
        --> c : ix r < 3000000
        · apply Real.exp_le_exp.2;/-> ⊢ -(2 * bd i) * rad (ix r + 1) ≤ -(2 * bd i) * r -/ nlinarith [b i,j.u c]
        --> c : i = 0
        simp [c,bd]
      --> c : ¬(ix r < 3000000 ∨ i = 0)  ⊢ 0 ≤ Real.exp (-(2 * bd i) * r)
      positivity
    --> i : ℕ;  x✝ : i ∈ range 12  ⊢ Real.exp (-(2 * bd i) * r) ≤ Real.exp (-(2 * bd i) * rad (ix r))
    apply Real.exp_le_exp.2;/-> ⊢ -(2 * bd i) * r ≤ -(2 * bd i) * rad (ix r) -/ nlinarith [b i,j.l]
  rw [mul_pow];grw [c];rw [mul_sum]
  --> ⊢ ∑ i ∈ range 12, Real.exp (-zz a * r) ^ 2 * (bc a i * Real.exp (-(2 * bd i) * r)) ≤ …
  refine sum_le_sum fun i _=>le_of_eq ?_
  --> i : ℕ;  x✝ : i ∈ range 12
  --> ⊢ Real.exp (-zz a * r) ^ 2 * (bc a i * Real.exp (-(2 * bd i) * r)) = bc a i * Real.exp (-(zz a + bd i) * r) ^ 2
  rw [mul_left_comm];simp only [sq,←Real.exp_add];congr 2;/-> ⊢ -zz a * r + -zz a * r + -(2 * bd i) * r = -(zz a + bd i) * r + -(zz a + bd i) * r -/ ring
def V (x:Space) := J x-∑a∈range 6,NZ a*(1/‖x-RR a‖)
lemma vw (H:Lo.Facts):Weight V := by
  have:=H.1.le
  --> this : 0 ≤ mu
  unfold V J;/-> ⊢ Weight fun x => ∑ a ∈ range 44, qq a * softCoulomb mu ‖x - pt (PP a)‖ - ∑ a ∈ range 6, NZ a * (1 / ‖x - RR a‖) -/ fun_prop (disch:=assumption)
lemma one (H:Lo.Facts) (u:Space→ℝ) (hu:Test u):ee*∫x,u x^2 ≤ form₁ V u u+∑a∈range 6,3*zz a^5/(8*Real.pi)*(∫x,orb a x*u x)^2 := by
  have v:=vw H
  --> v : Weight V
  have I (a):Integrable fun x=>chi a x^2*gradSq u x/2-W a x*u x^2 := by
    have:=cht H a;have:=ww H a;/-> this✝ : Trial (chi a);  this : Weight (W a) -/ fun_prop
  have s:=sum_nonneg fun a h=>atom H (a:=a) h hu
  --> s : 0 ≤ ∑ i ∈ range 6, ((∫ (x : Space), chi i x ^ 2 * gradSq u x / 2 - W i x * u x ^ 2) + 3 * zz i ^ 5 / (8 * Real.pi) * (∫ (x : Space), orb i x * u x) ^ 2)
  rw [sum_add_distrib,←integral_finsetSum _ fun a _=>I a] at s
  --> s : 0 ≤ (∫ (a : Space), ∑ i ∈ range 6, (chi i a ^ 2 * gradSq u a / 2 - W i a * u a ^ 2)) + ∑ x ∈ range 6, 3 * zz x ^ 5 / (8 * Real.pi) * (∫ (x_1 : Space), orb x x_1 * u x_1) ^ 2
  have t:∫x,∑a∈range 6,(chi a x^2*gradSq u x/2-W a x*u x^2) ≤ ∫x,gradSq u x/2+V x*u x^2-ee*u x^2 := by
    refine integral_mono_ae (integrable_finsetSum _ fun a _=>I a) (by fun_prop) ?_
    --> ⊢ (fun x => …) ≤ᵐ[volume] fun x => …
    filter_upwards [ae_all_iff.2 fun a=>volume.ae_ne (RR a)] with x p
    --> x : Space;  p : ∀ (i : ℕ), x ≠ RR i
    --> ⊢ ∑ a ∈ range 6, (chi a x ^ 2 * gradSq u x / 2 - W a x * u x ^ 2) ≤ gradSq u x / 2 + V x * u x ^ 2 - ee * u x ^ 2
    have A:=every H 0 (by omega) fun a=>norm_sub_pos_iff.2 (p a)
    --> A : aim 0 ≤ tot 0 x
    have B:=every H 1 (by omega) fun a=>norm_sub_pos_iff.2 (p a)
    --> B : aim 1 ≤ tot 1 x
    simp only [aim,tot,F,if_true,one_ne_zero,if_false,sum_sub_distrib,sum_neg_distrib,che] at A B
    --> A : ee ≤ ∑ x_1 ∈ range 6, U x_1 ‖x - RR x_1‖ - ∑ x_1 ∈ range 6, NZ x_1 * (1 / ‖x - RR x_1‖) + J x
    --> B : -1 ≤ -∑ x_1 ∈ range 6, chi x_1 x ^ 2 + 0
    have g:0 ≤ gradSq u x := by unfold gradSq;/-> ⊢ 0 ≤ ∑ k, pd (unit k) u x ^ 2 -/ positivity
    simp only [sum_sub_distrib,←sum_div,←sum_mul,V,W]
    --> ⊢ (∑ i ∈ range 6, chi i x ^ 2) * gradSq u x / 2 - (∑ i ∈ range 6, U i ‖x - RR i‖) * u x ^ 2 ≤ gradSq u x / 2 + (J x - ∑ a ∈ range 6, NZ a * (1 / ‖x - RR a‖)) * u x ^ 2 - ee * u x ^ 2
    linarith [mul_le_mul_of_nonneg_right A (sq_nonneg (u x)),mul_le_mul_of_nonneg_right B g]
  rw [integral_sub (by fun_prop) (by fun_prop),integral_add (by fun_prop) (by fun_prop),integral_div,integral_const_mul] at t
  --> t : … ≤ ((∫ (a : Space), gradSq u a) / 2 + ∫ (a : Space), V a * u a ^ 2) - ee * ∫ (a : Space), u a ^ 2
  rw [form₁_self v hu.trial];/-> ⊢ ee * ∫ (x : Space), u x ^ 2 ≤ ((∫ (x : Space), gradSq u x) / 2 + ∫ (x : Space), V x * u x ^ 2) + … -/ linarith
lemma ons (H:Lo.Facts) (x:Config 12) (h:∀i j,i≠j→x i≠x j):∑i,V (x i)+(nrep-6*(2*mu/√Real.pi)-har/2) ≤ (molecule 12 6 nuclei).potential x := by
  have o:=(posKernel_softCoulomb H.1.le).onsager x (range 44) qq fun a=>pt (PP a)
  --> o : ∑ i, (∑ a ∈ range 44, qq a * softCoulomb mu ‖x i - pt (PP a)‖ - softCoulomb mu ‖x i - x i‖ / 2) - (∑ a ∈ range 44, ∑ b ∈ range 44, qq a * softCoulomb mu ‖pt (PP a) - pt (PP b)‖ * qq b) / 2 ≤ ∑ i, ∑ j < i, softCoulomb mu ‖x i - x j‖
  have e:∑a∈range 44,∑b∈range 44,qq a*softCoulomb mu ‖pt (PP a)-pt (PP b)‖*qq b=har := by
    refine sum_congr rfl fun a _=>sum_congr rfl fun b _=>?_
    --> a : ℕ;  x✝¹ : a ∈ range 44;  b : ℕ;  x✝ : b ∈ range 44
    --> ⊢ … = qq a * sof ((∑ k ∈ range 3, (↑(PP a k) - ↑(PP b k)) ^ 2) / 1000000) * qq b
    rw [so];congr 3
    --> ⊢ ‖pt (PP a) - pt (PP b)‖ ^ 2 = (∑ k ∈ range 3, (↑(PP a k) - ↑(PP b k)) ^ 2) / 1000000
    simp [EuclideanSpace.norm_sq_eq,Fin.sum_univ_three,pt,sum_range_succ];/-> ⊢ ((↑(PP a 0) - 262144) / 1000 - (↑(PP b 0) - 262144) / 1000) ^ 2 + ((↑(PP a 1) - 262144) / 1000 - (↑(PP b 1) - 262144) / 1000) ^ 2 + ((↑(PP a 2) - 262144) / 1000 - (↑(PP b 2) - 262144) / 1000) ^ 2 = ((↑(PP a 0) - ↑(PP b 0)) ^ 2 + (↑(PP a 1) - ↑(PP b 1)) ^ 2 + (↑(PP a 2) - ↑(PP b 2)) ^ 2) / 1000000 -/ ring
  have p:=o.trans (sum_le_sum fun i _=>sum_le_sum fun j m=>softCoulomb_le mu (norm_sub_pos_iff.2 (h i j (mem_Iio.1 m).ne')))
  --> p : ∑ i, (∑ a ∈ range 44, qq a * softCoulomb mu ‖x i - pt (PP a)‖ - softCoulomb mu ‖x i - x i‖ / 2) - (∑ a ∈ range 44, ∑ b ∈ range 44, qq a * softCoulomb mu ‖pt (PP a) - pt (PP b)‖ * qq b) / 2 ≤ ∑ i, ∑ i_1 < i, 1 / ‖x i - x i_1‖
  simp only [e,sub_self,norm_zero,softCoulomb_zero,sum_sub_distrib,sum_const,card_univ,Fintype.card_fin,nsmul_eq_mul,Nat.cast_ofNat] at p
  --> p : ∑ x_1, ∑ a ∈ range 44, qq a * softCoulomb mu ‖x x_1 - pt (PP a)‖ - 12 * (2 * mu / √Real.pi / 2) - har / 2 ≤ ∑ i, ∑ i_1 < i, 1 / ‖x i - x i_1‖
  simp only [molecule,coulomb,nsum,nre,V,J,sum_sub_distrib];/-> ⊢ ∑ x_1, ∑ a ∈ range 44, qq a * softCoulomb mu ‖x x_1 - pt (PP a)‖ - ∑ x_1, ∑ a ∈ range 6, NZ a * (1 / ‖x x_1 - RR a‖) + … ≤ ∑ x_1, ∑ j < x_1, 1 / ‖x x_1 - x j‖ - ∑ x_1, ∑ a ∈ range 6, NZ a * (1 / ‖x x_1 - RR a‖) + nrep -/ linarith
lemma lower (H:Lo.Facts):elow ≤ quantity := by
  have R:=regular_molecule 12 6 nuclei
  --> R : Regular (molecule 12 6 nuclei)
  refine R.le_groundEnergy_iff_states.2 fun ψ ⟨a,b,P,n⟩=>?_
  --> ψ : (Fin 12 → Space) → ℝ;  x✝ : (molecule 12 6 nuclei).IsState ψ;  a : ContDiff ℝ (↑⊤) ψ
  --> b : HasCompactSupport ψ;  P : (molecule 12 6 nuclei).Allowed ψ
  --> n : ∫ (x : Fin 12 → Space), ψ x ^ 2 = 1  ⊢ elow ≤ (molecule 12 6 nuclei).energy ψ
  have t:Test ψ := ⟨a,b⟩
  have v:=vw H
  --> v : Weight V
  have w:=R.weight
  --> w : Weight (molecule 12 6 nuclei).potential
  have f (s):=filling_squares (up:=6) s (by omega) P t v (fun a h=>(ot H (a:=a) h).rapid) (fun a h=>by have:=(H.2.2.1 a (mem_range.1 h)).1;positivity) (one H)
  --> f : ∀ (s : ℕ), (↑(spinCount 12 6 s) * ee - ∑ a ∈ range 6, 3 * zz a ^ 5 / (8 * Real.pi) * ∫ (y : Space), orb a y ^ 2) * ∫ (x : Config 12), ψ x ^ 2 ≤ ∑ i with spin 6 i = s, ((∫ (x : Config 12), gradSqOf i ψ x) / 2 + ∫ (x : Config 12), V (x i) * ψ x ^ 2)
  have s:=add_spins (f 0) (f 1)
  --> s : ((↑(spinCount 12 6 0) * ee - ∑ a ∈ range 6, 3 * zz a ^ 5 / (8 * Real.pi) * ∫ (y : Space), orb a y ^ 2) * ∫ (x : Config 12), ψ x ^ 2) + (↑(spinCount 12 6 1) * ee - ∑ a ∈ range 6, 3 * zz a ^ 5 / (8 * Real.pi) * ∫ (y : Space), orb a y ^ 2) * ∫ (x : Config 12), ψ x ^ 2 ≤ ∑ i, ((∫ (x : Config 12), gradSqOf i ψ x) / 2 + ∫ (x : Config 12), V (x i) * ψ x ^ 2)
  rw [show spinCount 12 6 0=6 from rfl,show spinCount 12 6 1=6 from rfl,n,sum_add_distrib] at s
  --> s : (↑6 * ee - …) * 1 + (↑6 * ee - …) * 1 ≤ ∑ x, (∫ (x_1 : Config 12), gradSqOf x ψ x_1) / 2 + ∑ x, ∫ (x_1 : Config 12), V (x_1 x) * ψ x_1 ^ 2
  have m:=sum_le_sum fun a h=>mul_le_mul_of_nonneg_left (no H (a:=a) h) (show 0 ≤ 3*zz a^5/(8*Real.pi) by have:=(H.2.2.1 a (mem_range.1 h)).1;/-> this : 0 < zz a -/ positivity)
  --> m : ∑ i ∈ range 6, 3 * zz i ^ 5 / (8 * Real.pi) * ∫ (x : Space), orb i x ^ 2 ≤ ∑ i ∈ range 6, 3 * zz i ^ 5 / (8 * Real.pi) * nrm i
  have I (i:Fin 12):Integrable fun x:Config 12=>V (x i)*ψ x^2 := ((v.comp (.apply i)).mul_rapid (t.pow 2).rapid).integrable
  have K:=integrable_finsetSum univ fun i _=>I i
  --> K : Integrable (fun a => ∑ i, V (a i) * ψ a ^ 2) volume
  have o:∫x,∑i,V (x i)*ψ x^2+(nrep-6*(2*mu/√Real.pi)-har/2)*ψ x^2 ≤ ∫x,(molecule 12 6 nuclei).potential x*ψ x^2 := by
    refine integral_mono_ae (K.add (by fun_prop)) (w.mul_rapid (t.pow 2).rapid).integrable ?_
    --> ⊢ (fun x => …) ≤ᵐ[volume] fun x => …
    filter_upwards [ae_distinct] with x h
    --> x : Fin 12 → Space;  h : ∀ (i j : Fin 12), i ≠ j → x i ≠ x j
    --> ⊢ ∑ i, V (x i) * ψ x ^ 2 + (nrep - 6 * (2 * mu / √Real.pi) - har / 2) * ψ x ^ 2 ≤ (molecule 12 6 nuclei).potential x * ψ x ^ 2
    rw [←sum_mul,←add_mul];/-> ⊢ (∑ i, V (x i) + …) * ψ x ^ 2 ≤ … -/ exact mul_le_mul_of_nonneg_right (ons H x h) (sq_nonneg _)
  rw [integral_add K (by fun_prop),integral_finsetSum _ fun i _=>I i,integral_const_mul,n] at o
  --> o : (∑ i, ∫ (a : Config 12), V (a i) * ψ a ^ 2) + … * 1 ≤ …
  rw [energy_eq w t.trial]
  --> ⊢ elow ≤ ∑ i, (∫ (x : Config 12), gradSqOf i ψ x) / (2 * (molecule 12 6 nuclei).mass i) + ∫ (x : Fin 12 → Space), (molecule 12 6 nuclei).potential x * ψ x ^ 2
  simp only [show ∀i,(molecule 12 6 nuclei).mass i=1 from fun _=>rfl,mul_one,elow]
  --> ⊢ 12 * ee - 2 * ∑ a ∈ range 6, 3 * zz a ^ 5 / (8 * Real.pi) * nrm a - 6 * (2 * mu / √Real.pi) - har / 2 + nrep ≤ ∑ x, (∫ (x_1 : Config 12), gradSqOf x ψ x_1) / 2 + …
  push_cast at s;/-> s : (6 * ee - …) * 1 + (6 * ee - …) * 1 ≤ … -/ linarith
end LB
end
end

-- Module Main
def Main.Facts : Prop :=
  ((-(36.36 : ℝ)) < (Numerics.«elow»)) ∧
  ((Numerics.«ehf») < (-(24.39517 : ℝ))) ∧
  True
theorem Facts.Up (h : _root_.Facts) : Up.Facts :=
  ⟨h.1, trivial⟩
theorem Facts.Lo (h : _root_.Facts) : Lo.Facts :=
  ⟨h.2.1, h.2.2.1, h.2.2.2.1, h.2.2.2.2.1, h.2.2.2.2.2.1, h.2.2.2.2.2.2.1, h.2.2.2.2.2.2.2.1, trivial⟩
theorem Facts.Main (h : _root_.Facts) : Main.Facts :=
  ⟨h.2.2.2.2.2.2.2.2.1, h.2.2.2.2.2.2.2.2.2.1, trivial⟩
section
theorem main : Facts → Claim (-36.36) ∧ ¬Claim (-24.39517) := fun h =>
  ⟨h.Main.1.le.trans (LB.lower h.Lo),not_le.2 ((upperB h.Up).trans_lt h.Main.2.1)⟩
end
```
